# Turning C₄H₁₀BBe into C₃H₁₀BLiN: bounds proved in Lean

## Problem

I want rigorous lower and upper bounds on the change in the ground-state energy of a model transition state for passing a hydrogen atom from C₃H₈ to CH₂BBe when the charge of C13 rises to 7 and the charge of Be12 falls to 3, in hartree. It keeps its 43 electrons, and no nucleus moves. The number after an element's symbol is that nucleus's place in the list, counted from 1. The Hamiltonian is the nonrelativistic Coulomb one, with fixed point nuclei, and each energy includes their repulsion. The Lean file below gives their positions in bohr. Each energy is the infimum over states of every spin.

## Result

The exact value is between -3353.19 and 3096.87.

## The claim in Lean 4

```lean
import Mathlib

open MeasureTheory

abbrev Space := EuclideanSpace ℝ (Fin 3)

/-- `N` quantum particles: their masses, their potential energy, and a condition on their wave function. -/
structure Particles (N : ℕ) where
  mass : Fin N → ℝ
  potential : (Fin N → Space) → ℝ
  Allowed : ((Fin N → Space) → ℝ) → Prop

def Particles.IsState {N : ℕ} (S : Particles N) (ψ : (Fin N → Space) → ℝ) : Prop :=
  ContDiff ℝ (⊤ : ℕ∞) ψ ∧ HasCompactSupport ψ ∧ S.Allowed ψ ∧ ∫ x, ψ x ^ 2 = 1

noncomputable def kinetic {N : ℕ} (mass : Fin N → ℝ) (ψ : (Fin N → Space) → ℝ)
    (x : Fin N → Space) : ℝ :=
  ∑ i, ∑ k, fderiv ℝ ψ x (Pi.single i (EuclideanSpace.single k 1)) ^ 2 / (2 * mass i)

noncomputable def Particles.energy {N : ℕ} (S : Particles N) (ψ : (Fin N → Space) → ℝ) : ℝ :=
  ∫ x, (kinetic S.mass ψ x + S.potential x * ψ x ^ 2)

noncomputable def Particles.groundEnergy {N : ℕ} (S : Particles N) : ℝ :=
  sInf (S.energy '' {ψ | S.IsState ψ})

/-- The Pauli principle for electrons, of which the first `up` have spin up and the rest spin down. -/
def Pauli {N : ℕ} (up : ℕ) (ψ : (Fin N → Space) → ℝ) : Prop :=
  ∀ i j : Fin N, i ≠ j → (i.val < up ↔ j.val < up) → ∀ x, ψ (x ∘ Equiv.swap i j) = -ψ x

/-- The Coulomb energy of electrons at `x`, among nuclei given as (charge, position). -/
noncomputable def coulomb {N : ℕ} (nuclei : List (ℝ × Space)) (x : Fin N → Space) : ℝ :=
  ∑ i, ((∑ j ∈ Finset.Iio i, 1 / ‖x i - x j‖) - (nuclei.map fun n => n.1 / ‖x i - n.2‖).sum)

/-- The Coulomb repulsion of the nuclei, with each pair counted once. -/
noncomputable def nuclearRepulsion : List (ℝ × Space) → ℝ
  | [] => 0
  | n :: rest => (rest.map fun m => n.1 * m.1 / ‖n.2 - m.2‖).sum + nuclearRepulsion rest

/-- `N` electrons, `up` of them with spin up, among fixed nuclei. -/
noncomputable def molecule (N up : ℕ) (nuclei : List (ℝ × Space)) : Particles N where
  mass _ := 1
  potential x := coulomb nuclei x + nuclearRepulsion nuclei
  Allowed := Pauli up

/-- The same particles, with a further condition on their wave function. -/
def Particles.restrict {N : ℕ} (S : Particles N) (P : ((Fin N → Space) → ℝ) → Prop) : Particles N :=
  { S with Allowed := fun ψ => S.Allowed ψ ∧ P ψ }

/-- The same particles, with `V` added to their potential energy. -/
def Particles.perturb {N : ℕ} (S : Particles N) (V : (Fin N → Space) → ℝ) : Particles N :=
  { S with potential := fun x => S.potential x + V x }

/-- The energy levels, by the min-max principle. They are counted from 0, with multiplicity. -/
noncomputable def Particles.level {N : ℕ} (S : Particles N) (k : ℕ) : ℝ :=
  sInf {E | ∃ ψ : Fin (k + 1) → (Fin N → Space) → ℝ, ∀ c : Fin (k + 1) → ℝ, ∑ a, c a ^ 2 = 1 →
    S.IsState (∑ a, c a • ψ a) ∧ S.energy (∑ a, c a • ψ a) ≤ E}

noncomputable def mean {N : ℕ} (f ψ : (Fin N → Space) → ℝ) : ℝ :=
  ∫ x, f x * ψ x ^ 2

/-- The value of `A` in the ground state, or its least value if there are several: the lower limit of
`A ψ` as the energy of `ψ` tends to the lowest. -/
noncomputable def Particles.groundValue {N : ℕ} (S : Particles N) (A : ((Fin N → Space) → ℝ) → ℝ) : ℝ :=
  sSup {a | ∃ ε > 0, ∀ ψ, S.IsState ψ → S.energy ψ ≤ S.groundEnergy + ε → a ≤ A ψ}

noncomputable def changed : List (ℝ × Space) :=
  [(6, !₂[-0.009, -0.051, -5.689]), (6, !₂[-0.028, -0.866, -2.928]), (6, !₂[0.043, 1.398, -1.151]),
   (1, !₂[-1.641, 1.128, -6.102]), (1, !₂[1.689, 1.028, -6.109]), (1, !₂[-0.061, -1.689, -6.931]),
   (1, !₂[-1.728, -1.977, -2.553]), (1, !₂[1.603, -2.077, -2.56]), (1, !₂[1.743, 2.51, -1.47]),
   (1, !₂[-1.588, 2.61, -1.464]), (1, !₂[0.025, 0.637, 1.282]), (3, !₂[-0.036, 2.069, 5.952]),
   (7, !₂[0.007, -0.125, 3.719]), (5, !₂[0.016, -2.424, 4.888]), (1, !₂[-0.07, 3.786, 7.779]),
   (1, !₂[0.019, -4.249, 6.169])]

noncomputable def nuclei : List (ℝ × Space) :=
  [(6, !₂[-0.009, -0.051, -5.689]), (6, !₂[-0.028, -0.866, -2.928]), (6, !₂[0.043, 1.398, -1.151]),
   (1, !₂[-1.641, 1.128, -6.102]), (1, !₂[1.689, 1.028, -6.109]), (1, !₂[-0.061, -1.689, -6.931]),
   (1, !₂[-1.728, -1.977, -2.553]), (1, !₂[1.603, -2.077, -2.56]), (1, !₂[1.743, 2.51, -1.47]),
   (1, !₂[-1.588, 2.61, -1.464]), (1, !₂[0.025, 0.637, 1.282]), (4, !₂[-0.036, 2.069, 5.952]),
   (6, !₂[0.007, -0.125, 3.719]), (5, !₂[0.016, -2.424, 4.888]), (1, !₂[-0.07, 3.786, 7.779]),
   (1, !₂[0.019, -4.249, 6.169])]

noncomputable def quantity : ℝ :=
  (molecule 43 22 changed).groundEnergy
    - (molecule 43 22 nuclei).groundEnergy

def Claim (bound : ℝ) : Prop :=
  bound ≤ quantity
```

No numerical facts are assumed, so `Facts` below is just `True`.

## Proof

Comments that start with `-->` or `/->` are Lean's own output: what is new in the first goal and its hypotheses before the next tactic, apart from very long entries. In them, … is a subterm that hasn't changed since that goal or hypothesis was last shown.

```lean
noncomputable section
abbrev X := Fin 43 → Space
abbrev ee (i : Fin 43) (k : Fin 3) : X := Pi.single i (EuclideanSpace.single k 1)
structure G (f : X → ℝ) : Prop where
 d : ContDiff ℝ (⊤:ℕ∞) f
 c : HasCompactSupport f
 n : ∫ x, f x^2=1
variable {f : X → ℝ}
lemma ii (h : HasCompactSupport f) {g : X → ℝ} (c : Continuous g) (z : ∀ x, f x=0 → g x=0) : Integrable g :=
 c.integrable_of_hasCompactSupport (h.mono fun x a b => a (z x b))
lemma G.i (h : G f) {g : X → ℝ} (c : Continuous g) : Integrable fun x => g x*f x^2 :=
 ii h.c (c.mul (h.d.continuous.pow 2)) (by simp +contextual)
lemma G.dc (h : G f) (v) : Continuous fun x => fderiv ℝ f x v :=
 (h.d.continuous_fderiv (by simp)).clm_apply continuous_const
lemma G.k (h : G f) (v) : Integrable fun x => fderiv ℝ f x v^2/2 :=
 ii (h.c.fderiv_apply ℝ v) (((h.dc v).pow 2).div_const 2) (by simp +contextual)
def K (f : X → ℝ) (v : X) := ∫ x, fderiv ℝ f x v^2/2
lemma ib (h : G f) (v) (g d : X → ℝ) (cg : Continuous g) (cd : Continuous d)
 (D : ∀ x, HasLineDerivAt ℝ g (d x) x v) (z : ℝ) : ∫ x, (z*d x-z^2*g x^2)/2*f x^2 ≤ K f v := by
 have c := h.d.continuous
 --> c : Continuous f
 have c' := h.dc v
 --> c' : Continuous fun x => (fderiv ℝ f x) v
 have j : Integrable fun x => g x*(2*f x*fderiv ℝ f x v) := ii h.c (cg.mul ((c.const_mul 2).mul c')) (by simp +contextual)
 have p := integral_bilinear_hasLineDerivAt_right_eq_neg_left_of_integrable (μ:=volume) (B:=ContinuousLinearMap.mul ℝ ℝ) (f:=g) (f':=d) (g:=fun x => f x^2) (g':=fun x => 2*f x*fderiv ℝ f x v) (v:=v) (h.i cd) j (h.i cg) (fun x _ => D x) (fun x _ => by
  --> x : X;  x✝ : x ∈ tsupport g  ⊢ HasLineDerivAt ℝ (fun x => f x ^ 2) (2 * f x * (fderiv ℝ f x) v) x v
  simpa using ((h.d.differentiable (by simp) x).hasFDerivAt.pow 2).hasLineDerivAt v)
 --> p : ∫ (x : X), ((ContinuousLinearMap.mul ℝ ℝ) (g x)) (2 * f x * (fderiv ℝ f x) v) = -∫ (x : X), ((ContinuousLinearMap.mul ℝ ℝ) (d x)) (f x ^ 2)
 simp only [ContinuousLinearMap.mul_apply'] at p
 --> p : ∫ (x : X), g x * (2 * f x * (fderiv ℝ f x) v) = -∫ (x : X), d x * f x ^ 2
 have l := (j.fun_add (h.i cd)).const_mul (z/2)
 --> l : Integrable (fun x => z / 2 * (g x * (2 * f x * (fderiv ℝ f x) v) + d x * f x ^ 2)) volume
 refine (integral_mono (h.i (by fun_prop)) ((h.k v).fun_add l) fun x => ?_).trans ?_
 --> x : X  ⊢ … ≤ (fderiv ℝ f x) v ^ 2 / 2 + z / 2 * (g x * (2 * f x * (fderiv ℝ f x) v) + d x * f x ^ 2)
 · nlinarith [sq_nonneg (fderiv ℝ f x v+z*g x*f x)]
 --> ⊢ ∫ (x : X), (fderiv ℝ f x) v ^ 2 / 2 + z / 2 * (g x * (2 * f x * (fderiv ℝ f x) v) + d x * f x ^ 2) ≤ K f v
 · rw [integral_add (h.k v) l,integral_const_mul,integral_add j (h.i cd),p]; /-> ⊢ (∫ (a : X), (fderiv ℝ f a) v ^ 2 / 2) + z / 2 * ((-∫ (x : X), d x * f x ^ 2) + ∫ (a : X), d a * f a ^ 2) ≤ K f v -/ simp [K]
lemma hy (h : G f) (i) (u : X → Space) (c : Continuous u)
 (U : ∀ x k (t:ℝ), u (x+t•ee i k)=u x+t•EuclideanSpace.single k 1) (z e : ℝ) (hz : 0<z) (he : 0<e) :
 ∫ x, (√(‖u x‖^2+e))⁻¹*f x^2 ≤ (∑ k, K f (ee i k))/z+z/2 := by
 let s := fun x => √(‖u x‖^2+e)
 have p x : 0 < s x := by positivity
 have q x : s x^2=‖u x‖^2+e := Real.sq_sqrt (by positivity)
 let w := fun x => (s x)⁻¹
 have cw : Continuous w := Continuous.inv₀ (by fun_prop) fun x => (p x).ne'
 have b k := ib h (ee i k) (fun x => u x k*w x) (fun x => w x-u x k^2*w x^3) (by fun_prop) (by fun_prop) (fun x => by
  --> k : Fin 3;  x : X
  --> ⊢ HasLineDerivAt ℝ (fun x => (u x).ofLp k * w x) (w x - (u x).ofLp k ^ 2 * w x ^ 3) x (ee i k)
  have a := ((hasDerivAt_id (0:ℝ)).smul_const (EuclideanSpace.single k (1:ℝ))).const_add (u x)
  --> a : HasDerivAt (fun x_1 => u x + id x_1 • EuclideanSpace.single k 1) (1 • EuclideanSpace.single k 1) 0
  have b := ((hasDerivAt_id (0:ℝ)).const_add (u x k)).fun_mul (((a.norm_sq.add_const e).sqrt (by positivity)).fun_inv (by positivity))
  --> b : HasDerivAt (fun i => ((u x).ofLp k + id i) * (√(‖u x + id i • EuclideanSpace.single k 1‖ ^ 2 + e))⁻¹) (1 * (√(‖u x + id 0 • EuclideanSpace.single k 1‖ ^ 2 + e))⁻¹ + ((u x).ofLp k + id 0) * (-(2 * inner ℝ (u x + id 0 • EuclideanSpace.single k 1) (1 • EuclideanSpace.single k 1) / (2 * √(‖u x + id 0 • EuclideanSpace.single k 1‖ ^ 2 + e))) / √(‖u x + id 0 • EuclideanSpace.single k 1‖ ^ 2 + e) ^ 2)) 0
  unfold HasLineDerivAt
  --> ⊢ HasDerivAt (fun t => (fun x => (u x).ofLp k * w x) (x + t • ee i k)) (w x - (u x).ofLp k ^ 2 * w x ^ 3) 0
  simp only [w,s,U]
  --> ⊢ HasDerivAt (fun t => (u x + t • EuclideanSpace.single k 1).ofLp k * (√(‖u x + t • EuclideanSpace.single k 1‖ ^ 2 + e))⁻¹) ((√(‖u x‖ ^ 2 + e))⁻¹ - (u x).ofLp k ^ 2 * (√(‖u x‖ ^ 2 + e))⁻¹ ^ 3) 0
  convert! b using 1
  --> ⊢ … = fun i => ((u x).ofLp k + id i) * (√(‖u x + id i • EuclideanSpace.single k 1‖ ^ 2 + e))⁻¹
  · simp
  --> ⊢ (√(‖u x‖ ^ 2 + e))⁻¹ - … = 1 * (√(‖u x + id 0 • EuclideanSpace.single k 1‖ ^ 2 + e))⁻¹ + ((u x).ofLp k + id 0) * (-(2 * inner ℝ (u x + id 0 • EuclideanSpace.single k 1) (1 • EuclideanSpace.single k 1) / (2 * √(‖u x + id 0 • EuclideanSpace.single k 1‖ ^ 2 + e))) / √(‖u x + id 0 • EuclideanSpace.single k 1‖ ^ 2 + e) ^ 2)
  · simp [EuclideanSpace.inner_single_right]; ring) z
 --> b : ∀ (k : Fin 3), ∫ (x : X), (z * (w x - (u x).ofLp k ^ 2 * w x ^ 3) - z ^ 2 * ((u x).ofLp k * w x) ^ 2) / 2 * f x ^ 2 ≤ K f (ee i k)
 have B := Finset.sum_le_sum (s:=.univ) fun k _ => b k
 --> B : ∑ i, ∫ (x : X), (z * (w x - (u x).ofLp i ^ 2 * w x ^ 3) - z ^ 2 * ((u x).ofLp i * w x) ^ 2) / 2 * f x ^ 2 ≤ ∑ i_1, K f (ee i i_1)
 rw [←integral_finset_sum _ fun k _ => h.i (by fun_prop)] at B
 --> B : ∫ (a : X), ∑ i, (z * (w a - (u a).ofLp i ^ 2 * w a ^ 3) - z ^ 2 * ((u a).ofLp i * w a) ^ 2) / 2 * f a ^ 2 ≤ ∑ i_1, K f (ee i i_1)
 simp only [←Finset.sum_mul] at B
 --> B : ∫ (a : X), (∑ i, …) * f a ^ 2 ≤ ∑ i_1, K f (ee i i_1)
 have C : ∫ x, (z*w x-z^2/2)*f x^2 ≤ ∑ k, K f (ee i k) := by
  refine (integral_mono (h.i (by fun_prop)) (h.i (by fun_prop)) fun x => ?_).trans B
  --> x : X
  --> ⊢ (z * w x - z ^ 2 / 2) * f x ^ 2 ≤ (∑ i, (z * (w x - (u x).ofLp i ^ 2 * w x ^ 3) - z ^ 2 * ((u x).ofLp i * w x) ^ 2) / 2) * f x ^ 2
  apply mul_le_mul_of_nonneg_right _ (sq_nonneg _)
  --> ⊢ z * w x - z ^ 2 / 2 ≤ ∑ i, (z * (w x - (u x).ofLp i ^ 2 * w x ^ 3) - z ^ 2 * ((u x).ofLp i * w x) ^ 2) / 2
  have r : ‖u x‖^2*w x^2≤1 := by
   simp only [w,inv_pow,q]; /-> ⊢ ‖u x‖ ^ 2 * (‖u x‖ ^ 2 + e)⁻¹ ≤ 1 -/ exact mul_inv_le_one_of_le₀ (by linarith) (by positivity)
  have t : 0≤z*w x+z^2 := by positivity
  simp only [EuclideanSpace.real_norm_sq_eq,Fin.sum_univ_three] at r ⊢
  --> r : ((u x).ofLp 0 ^ 2 + (u x).ofLp 1 ^ 2 + (u x).ofLp 2 ^ 2) * w x ^ 2 ≤ 1
  --> ⊢ z * w x - z ^ 2 / 2 ≤ (z * (w x - (u x).ofLp 0 ^ 2 * w x ^ 3) - z ^ 2 * ((u x).ofLp 0 * w x) ^ 2) / 2 + (z * (w x - (u x).ofLp 1 ^ 2 * w x ^ 3) - z ^ 2 * ((u x).ofLp 1 * w x) ^ 2) / 2 + (z * (w x - (u x).ofLp 2 ^ 2 * w x ^ 3) - z ^ 2 * ((u x).ofLp 2 * w x) ^ 2) / 2
  nlinarith [mul_le_mul_of_nonneg_left r t]
 simp only [sub_mul] at C
 --> C : ∫ (x : X), z * w x * f x ^ 2 - z ^ 2 / 2 * f x ^ 2 ≤ ∑ k, K f (ee i k)
 rw [integral_sub (h.i (by fun_prop)) (h.i (by fun_prop))] at C
 --> C : (∫ (a : X), z * w a * f a ^ 2) - ∫ (a : X), z ^ 2 / 2 * f a ^ 2 ≤ ∑ k, K f (ee i k)
 simp only [mul_assoc,integral_const_mul,h.n,w,s] at C
 --> C : (z * ∫ (a : X), (√(‖u a‖ ^ 2 + e))⁻¹ * f a ^ 2) - z ^ 2 / 2 * 1 ≤ ∑ k, K f (ee i k)
 rw [←sub_le_iff_le_add,le_div_iff₀ hz]; /-> ⊢ ((∫ (x : X), (√(‖u x‖ ^ 2 + e))⁻¹ * f x ^ 2) - z / 2) * z ≤ ∑ k, K f (ee i k) -/ linarith
open Filter in
lemma hyd (h : G f) (i) (u : X → Space) (c : Continuous u)
 (U : ∀ x k (t:ℝ), u (x+t•ee i k)=u x+t•EuclideanSpace.single k 1) (z : ℝ) (hz : 0<z) :
 Integrable (fun x => ‖u x‖⁻¹*f x^2) ∧ ∫ x, ‖u x‖⁻¹*f x^2 ≤ (∑ k, K f (ee i k))/z+z/2 := by
 have cf := h.d.continuous
 --> cf : Continuous f
 let g (n:ℕ) x := ENNReal.ofReal ((√(‖u x‖^2+1/(n+1)))⁻¹*f x^2)
 have b : ∫⁻ x, ENNReal.ofReal (‖u x‖⁻¹*f x^2) ≤ .ofReal ((∑ k, K f (ee i k))/z+z/2) := by
  refine (lintegral_mono fun x => ?_).trans ((lintegral_liminf_le (u:=atTop) (f:=g) (by fun_prop)).trans ?_)
  --> x : X  ⊢ ENNReal.ofReal (‖u x‖⁻¹ * f x ^ 2) ≤ liminf (fun i => g i x) atTop
  · by_cases o : ‖u x‖=0
    --> o : ‖u x‖ = 0
    · simp [o]
    --> o : ¬‖u x‖ = 0
    have t := ENNReal.tendsto_ofReal (((tendsto_one_div_add_atTop_nhds_zero_nat.const_add (‖u x‖^2)).sqrt.inv₀ (by positivity)).mul_const (f x^2))
    --> t : Tendsto (fun a => ENNReal.ofReal ((√(‖u x‖ ^ 2 + 1 / (↑a + 1)))⁻¹ * f x ^ 2)) atTop (nhds (ENNReal.ofReal ((√(‖u x‖ ^ 2 + 0))⁻¹ * f x ^ 2)))
    simpa [g] using t.liminf_eq.ge
  --> ⊢ liminf (fun i => ∫⁻ (a : X), g i a) atTop ≤ ENNReal.ofReal ((∑ k, K f (ee i k)) / z + z / 2)
  · refine liminf_le_of_frequently_le' (.of_forall fun n => ?_)
    --> n : ℕ  ⊢ ∫⁻ (a : X), g n a ≤ ENNReal.ofReal ((∑ k, K f (ee i k)) / z + z / 2)
    simp only [g]
    --> ⊢ ∫⁻ (a : X), ENNReal.ofReal ((√(‖u a‖ ^ 2 + 1 / (↑n + 1)))⁻¹ * f a ^ 2) ≤ …
    rw [←ofReal_integral_eq_lintegral_ofReal]
    --> ⊢ ENNReal.ofReal (∫ (x : X), (√(‖u x‖ ^ 2 + 1 / (↑n + 1)))⁻¹ * f x ^ 2) ≤ …
    · exact ENNReal.ofReal_le_ofReal (hy h i u c U z _ hz (by positivity))
    --> ⊢ Integrable (fun a => (√(‖u a‖ ^ 2 + 1 / (↑n + 1)))⁻¹ * f a ^ 2) volume
    · exact h.i (Continuous.inv₀ (by fun_prop) fun x => by positivity)
    --> ⊢ 0 ≤ᵐ[volume] fun a => (√(‖u a‖ ^ 2 + 1 / (↑n + 1)))⁻¹ * f a ^ 2
    · exact .of_forall fun x => by positivity
 have p : 0≤ᵐ[volume] fun x => ‖u x‖⁻¹*f x^2 := .of_forall fun x => by positivity
 have j : Integrable fun x => ‖u x‖⁻¹*f x^2 := ⟨Measurable.aestronglyMeasurable (by fun_prop),(hasFiniteIntegral_iff_ofReal p).2 (b.trans_lt ENNReal.ofReal_lt_top)⟩
 rw [←ofReal_integral_eq_lintegral_ofReal j p,ENNReal.ofReal_le_ofReal_iff (by unfold K; positivity)] at b
 --> b : ∫ (x : X), ‖u x‖⁻¹ * f x ^ 2 ≤ (∑ k, K f (ee i k)) / z + z / 2
 exact ⟨j,b⟩
def T (f : X → ℝ) := ∑ i, ∑ k, K f (ee i k)
def A (f : X → ℝ) (a : Space) := ∑ i, ∫ x : X, ‖x i-a‖⁻¹*f x^2
def R (f : X → ℝ) := ∑ i, ∑ j ∈ Finset.Iio i, ∫ x : X, ‖x i-x j‖⁻¹*f x^2
lemma ap (f a) : 0≤A f a := by unfold A; /-> ⊢ 0 ≤ ∑ i, ∫ (x : X), ‖x i - a‖⁻¹ * f x ^ 2 -/ positivity
def hn (h : G f) (i) (a : Space) := hyd h i (fun x => x i-a) (by fun_prop) (by intros; simp; /-> x✝ : X;  k✝ : Fin 3;  t✝ : ℝ  ⊢ x✝ i + t✝ • EuclideanSpace.single k✝ 1 - a = x✝ i - a + t✝ • EuclideanSpace.single k✝ 1 -/ abel)
lemma ab (h : G f) (z : ℝ) (p : 0<z) (a) : A f a≤T f/z+43*(z/2) := by
 refine (Finset.sum_le_sum fun i _ => (hn h i a z p).2).trans ?_
 --> ⊢ ∑ i, ((∑ k, K f (ee i k)) / z + z / 2) ≤ T f / z + 43 * (z / 2)
 rw [Finset.sum_add_distrib,←Finset.sum_div]; /-> ⊢ (∑ i, ∑ k, K f (ee i k)) / z + ∑ x, z / 2 ≤ T f / z + 43 * (z / 2) -/ simp [T]
def J (f : X → ℝ) (r : ℝ) := Integrable f ∧ ∫ x, f x=r
lemma J.add {g a b} (h : J f a) (k : J g b) : J (fun x => f x+g x) (a+b) := ⟨h.1.add k.1,by rw [integral_add h.1 k.1,h.2,k.2]⟩
lemma J.mul {a} (h : J f a) (c) : J (fun x => c*f x) (c*a) := ⟨h.1.const_mul c,by rw [integral_const_mul,h.2]⟩
lemma js {n} (s : Finset (Fin n)) {g : Fin n → X → ℝ} {a : Fin n → ℝ} (h : ∀ i∈s, J (g i) (a i)) : J (fun x => ∑ i∈s,g i x) (∑ i∈s,a i) :=
 ⟨integrable_finset_sum _ fun i m => (h i m).1,(integral_finset_sum _ fun i m => (h i m).1).trans (Finset.sum_congr rfl fun i m => (h i m).2)⟩
abbrev M := molecule 43 22
lemma en (h : G f) (l) : (M l).energy f=T f+(R f-(l.map fun n => n.1*A f n.2).sum)+nuclearRepulsion l := by
 have a : J (fun x => coulomb l x*f x^2) (R f-(l.map fun n => n.1*A f n.2).sum) := by
  induction l with
  | nil =>
   --> ⊢ J (fun x => coulomb [] x * f x ^ 2) (R f - (List.map (fun n => n.1 * A f n.2) []).sum)
   simp only [coulomb,List.map_nil,List.sum_nil,sub_zero,Finset.sum_mul,one_div]
   --> ⊢ J (fun x => ∑ x_1, ∑ i < x_1, ‖x x_1 - x i‖⁻¹ * f x ^ 2) (R f)
   exact js _ fun i _ => js _ fun j m => ⟨(hyd h i (fun x => x i-x j) (by fun_prop) (by intros; simp [(Finset.mem_Iio.1 m).ne]; abel) 1 one_pos).1,rfl⟩
  | cons n l H =>
   --> n : ℝ × Space
   --> H : J (fun x => coulomb l x * f x ^ 2) (R f - (List.map (fun n => n.1 * A f n.2) l).sum)
   --> ⊢ J (fun x => coulomb (n :: l) x * f x ^ 2) (R f - (List.map (fun n => n.1 * A f n.2) (n :: l)).sum)
   have b : J (fun x => ∑ i, ‖x i-n.2‖⁻¹*f x^2) (A f n.2) := js _ fun i _ => ⟨(hn h i _ 1 one_pos).1,rfl⟩
   convert H.add (b.mul (-n.1)) using 1
   --> ⊢ (fun x => coulomb (n :: l) x * f x ^ 2) = fun x => coulomb l x * f x ^ 2 + -n.1 * ∑ i, ‖x i - n.2‖⁻¹ * f x ^ 2
   · ext x; simp only [coulomb,List.map_cons,List.sum_cons,Finset.sum_sub_distrib,Finset.sum_add_distrib,div_eq_mul_inv,←Finset.mul_sum,←Finset.sum_mul]; /-> x : X  ⊢ (1 * ∑ i, ∑ i_1 < i, ‖x i - x i_1‖⁻¹ - (n.1 * ∑ i, ‖x i - n.2‖⁻¹ + ∑ x_1, (List.map (fun n => n.1 * ‖x x_1 - n.2‖⁻¹) l).sum)) * f x ^ 2 = (1 * ∑ i, ∑ i_1 < i, ‖x i - x i_1‖⁻¹ - ∑ x_1, (List.map (fun n => n.1 * ‖x x_1 - n.2‖⁻¹) l).sum) * f x ^ 2 + -n.1 * ((∑ i, ‖x i - n.2‖⁻¹) * f x ^ 2) -/ ring
   --> ⊢ R f - … = R f - (List.map (fun n => n.1 * A f n.2) l).sum + -n.1 * A f n.2
   · simp; /-> ⊢ R f - (n.1 * A f n.2 + …) = R f - (List.map (fun n => n.1 * A f n.2) l).sum + -(n.1 * A f n.2) -/ ring
 have b : J (fun x => ∑ i, ∑ k, fderiv ℝ f x (ee i k)^2/2) (T f) := js _ fun i _ => js _ fun k _ => ⟨h.k _,rfl⟩
 have c : J (fun x => f x^2) 1 := ⟨integrable_of_integral_eq_one h.n,h.n⟩
 simpa [Particles.energy,molecule,kinetic,add_mul,add_assoc] using ((b.add a).add (c.mul (nuclearRepulsion l))).2
def S := (M []).IsState
lemma S.g (h : S f) : G f := ⟨h.1,h.2.1,h.2.2.2⟩
lemma sc (h : S f) (t : ℝ) (p : 0<t) : ∃ g, S g ∧ T g=t^2*T f ∧ R g=t*R f := by
 obtain ⟨c,hc⟩ : ∃ c:ℝ, c^2=t^Module.finrank ℝ X := ⟨_,Real.sq_sqrt (by positivity)⟩
 have I (a b : X → ℝ) (r:ℝ) (e : ∀ x,a x=r*(c^2*b (t•x))) : ∫ x,a x=r*∫ x,b x := by
  simp only [e,integral_const_mul]
  --> ⊢ r * (c ^ 2 * ∫ (a : X), b (t • a)) = r * ∫ (x : X), b x
  rw [Measure.integral_comp_smul_of_nonneg volume b t (hR:=p.le),hc,smul_eq_mul,mul_inv_cancel_left₀ (by positivity)]
 refine ⟨fun x => c*f (t•x),⟨contDiff_const.mul (h.1.comp (contDiff_const_smul t)),(h.g.c.comp_smul p.ne').mul_left,?_,?_⟩,?_,?_⟩
 --> ⊢ (M []).Allowed fun x => c * f (t • x)
 · intro i j a b x
   --> i j : Fin 43;  a : i ≠ j;  b : ↑i < 22 ↔ ↑j < 22;  x : Fin 43 → Space
   --> ⊢ (fun x => c * f (t • x)) (x ∘ ⇑(Equiv.swap i j)) = -(fun x => c * f (t • x)) x
   exact (congrArg (c*·) (h.2.2.1 i j a b (t•x))).trans (mul_neg _ _)
 --> ⊢ ∫ (x : Fin 43 → Space), (fun x => c * f (t • x)) x ^ 2 = 1
 · rw [I _ (fun x => f x^2) 1 (by intro x; ring),h.g.n,one_mul]
 --> ⊢ (T fun x => c * f (t • x)) = t ^ 2 * T f
 · simp only [T,Finset.mul_sum]
   --> ⊢ ∑ i, ∑ k, K (fun x => c * f (t • x)) (ee i k) = ∑ x, ∑ i, t ^ 2 * K f (ee x i)
   refine Finset.sum_congr rfl fun i _ => Finset.sum_congr rfl fun j _ => I _ _ _ fun x => ?_
   --> i : Fin 43;  x✝¹ : i ∈ Finset.univ;  j : Fin 3;  x✝ : j ∈ Finset.univ;  x : X
   --> ⊢ (fderiv ℝ (fun x => c * f (t • x)) x) (ee i j) ^ 2 / 2 = t ^ 2 * (c ^ 2 * ((fderiv ℝ f (t • x)) (ee i j) ^ 2 / 2))
   have d := (((h.1.differentiable (by simp) (t•x)).hasFDerivAt.comp x ((hasFDerivAt_id x).const_smul t)).const_mul c).fderiv
   --> d : fderiv ℝ (fun y => c * (f ∘ HSMul.hSMul t) y) x = c • fderiv ℝ f (t • x) ∘SL (t • ContinuousLinearMap.id ℝ X)
   erw [d]; simp; /-> ⊢ (c * (t * (fderiv ℝ f (t • x)) (ee i j))) ^ 2 / 2 = t ^ 2 * (c ^ 2 * ((fderiv ℝ f (t • x)) (ee i j) ^ 2 / 2)) -/ ring
 --> ⊢ (R fun x => c * f (t • x)) = t * R f
 · simp only [R,Finset.mul_sum]
   --> ⊢ ∑ x, ∑ x_1 < x, ∫ (x_2 : X), ‖x_2 x - x_2 x_1‖⁻¹ * (c * f (t • x_2)) ^ 2 = ∑ x, ∑ i < x, t * ∫ (x_1 : X), ‖x_1 x - x_1 i‖⁻¹ * f x_1 ^ 2
   refine Finset.sum_congr rfl fun i _ => Finset.sum_congr rfl fun j _ => I _ _ _ fun x => ?_
   --> i : Fin 43;  x✝¹ : i ∈ Finset.univ;  j : Fin 43;  x✝ : j ∈ Finset.Iio i;  x : X
   --> ⊢ ‖x i - x j‖⁻¹ * (c * f (t • x)) ^ 2 = t * (c ^ 2 * (‖(t • x) i - (t • x) j‖⁻¹ * f (t • x) ^ 2))
   simp only [Pi.smul_apply,←smul_sub,norm_smul,Real.norm_of_nonneg p.le]; /-> ⊢ ‖x i - x j‖⁻¹ * (c * f (t • x)) ^ 2 = t * (c ^ 2 * ((t * ‖x i - x j‖)⁻¹ * f (t • x) ^ 2)) -/ field_simp
lemma sm (h : S f) : ∃ g,S g ∧ T g+R g<0.01 := by
 have c : Continuous fun t:ℝ => t^2*T f+t*R f := by fun_prop
 obtain ⟨t,p,q⟩ := ((c.tendsto 0).eventually_lt_const (u:=0.01) (by norm_num)).exists_gt
 --> t : ℝ;  p : 0 < t;  q : t ^ 2 * T f + t * R f < 1e-2
 obtain ⟨g,a,b,c⟩ := sc h t p
 --> g : (Fin 43 → Space) → ℝ;  a : S g;  b : T g = t ^ 2 * T f;  c : R g = t * R f
 exact ⟨g,a,by rwa [b,c]⟩
def E l := (M l).groundEnergy-nuclearRepulsion l
def W (l : List (ℝ×Space)) (f) := (l.map fun n => n.1*A f n.2).sum
lemma wb {l} (o : l=nuclei ∨ l=changed) (b) (h : ∀ a,A f a≤b) : 0≤W l f ∧ W l f≤43*b := by
 have p : (∀ n∈l,0≤n.1) ∧ (l.map fun n => n.1).sum=43 := by
  rcases o with rfl|rfl <;> simp only [nuclei,changed,List.forall_mem_cons] <;> norm_num
 constructor
 --> ⊢ 0 ≤ W l f
 · exact List.sum_nonneg (List.forall_mem_map.2 fun n m => mul_nonneg (p.1 n m) (ap _ _))
 --> ⊢ W l f ≤ 43 * b
 · rw [←p.2,←List.sum_map_mul_right]
   --> ⊢ W l f ≤ (List.map (fun b_1 => b_1.1 * b) l).sum
   exact List.sum_le_sum fun n m => mul_le_mul_of_nonneg_left (h _) (p.1 n m)
lemma rp (f) : 0≤R f := by unfold R; /-> ⊢ 0 ≤ ∑ i, ∑ j < i, ∫ (x : X), ‖x i - x j‖⁻¹ * f x ^ 2 -/ positivity
lemma el {l} (o : l=nuclei ∨ l=changed) (h : S f) : E l≤T f+R f-W l f := by
 have b : (M l).groundEnergy≤(M l).energy f := by
  refine csInf_le ⟨nuclearRepulsion l-40000,?_⟩ ⟨f,h,rfl⟩
  --> ⊢ nuclearRepulsion l - 40000 ∈ lowerBounds ((M l).energy '' {ψ | (M l).IsState ψ})
  rintro _ ⟨g,k,rfl⟩
  --> g : (Fin 43 → Space) → ℝ;  k : g ∈ {ψ | (M l).IsState ψ}
  --> ⊢ nuclearRepulsion l - 40000 ≤ (M l).energy g
  have a := (wb o _ (ab (S.g k) 43 (by norm_num))).2
  --> a : W l g ≤ 43 * (T g / 43 + 43 * (43 / 2))
  rw [en (S.g k)]; unfold W at a; /-> a : (List.map (fun n => n.1 * A g n.2) l).sum ≤ 43 * (T g / 43 + 43 * (43 / 2))  ⊢ nuclearRepulsion l - 40000 ≤ T g + (R g - (List.map (fun n => n.1 * A g n.2) l).sum) + nuclearRepulsion l -/ linarith [rp g]
 rw [en h.g] at b; unfold E W; /-> b : (M l).groundEnergy ≤ T f + (R f - (List.map (fun n => n.1 * A f n.2) l).sum) + nuclearRepulsion l  ⊢ (M l).groundEnergy - nuclearRepulsion l ≤ T f + R f - (List.map (fun n => n.1 * A f n.2) l).sum -/ linarith
lemma cmpE {l m} (o : l=nuclei ∨ l=changed) (h : S f) (s:ℝ) (p : 0 < s)
 (H : ∀ g b,(∀ a,A g a≤b) → s*W m g-(s-1)*W l g≤2*s*b) (p1 : 1≤ s) : E l-E m≤86*s+0.01 := by
 obtain ⟨g,a,b⟩ := sm h
 --> g : (Fin 43 → Space) → ℝ;  a : S g;  b : T g + R g < 1e-2
 have z : E l≤0.01 := by linarith [el o a,(wb o _ (ab a.g 1 one_pos)).1]
 have : E l-86*s-0.01+nuclearRepulsion m≤(M m).groundEnergy := by
  refine le_csInf ⟨_,f,h,rfl⟩ ?_
  --> ⊢ ∀ b ∈ (M m).energy '' {ψ | (M m).IsState ψ}, E l - 86 * s - 1e-2 + nuclearRepulsion m ≤ b
  rintro _ ⟨g,k,rfl⟩
  --> a : S g✝;  b : T g✝ + R g✝ < 1e-2;  k : g ∈ {ψ | (M m).IsState ψ}
  --> ⊢ E l - 86 * s - 1e-2 + nuclearRepulsion m ≤ (M m).energy g
  have c := H g _ (ab (S.g k) (2*s) (by positivity))
  --> c : s * W m g - (s - 1) * W l g ≤ 2 * s * (T g / (2 * s) + 43 * (2 * s / 2))
  rw [mul_add,mul_div_cancel₀ _ (by positivity)] at c
  --> c : s * W m g - (s - 1) * W l g ≤ T g + 2 * s * (43 * (2 * s / 2))
  rw [en (S.g k)]
  --> ⊢ … ≤ T g + (R g - (List.map (fun n => n.1 * A g n.2) m).sum) + nuclearRepulsion m
  have d := mul_le_mul_of_nonneg_left (el o k) (sub_nonneg.2 p1)
  --> d : (s - 1) * E l ≤ (s - 1) * (T g + R g - W l g)
  apply le_of_mul_le_mul_left _ p
  --> ⊢ s * (E l - 86 * s - 1e-2 + nuclearRepulsion m) ≤ s * (… + nuclearRepulsion m)
  unfold W at c d; /-> c : s * (List.map (fun n => n.1 * A g n.2) m).sum - (s - 1) * (List.map (fun n => n.1 * A g n.2) l).sum ≤ T g + 2 * s * (43 * (2 * s / 2));  d : (s - 1) * E l ≤ (s - 1) * (T g + R g - (List.map (fun n => n.1 * A g n.2) l).sum) -/ linarith [rp g]
 unfold E at *; /-> z : (M l).groundEnergy - nuclearRepulsion l ≤ 1e-2;  this : (M l).groundEnergy - nuclearRepulsion l - 86 * s - 1e-2 + nuclearRepulsion m ≤ (M m).groundEnergy  ⊢ (M l).groundEnergy - nuclearRepulsion l - ((M m).groundEnergy - nuclearRepulsion m) ≤ 86 * s + 1e-2 -/ linarith
lemma nr (a b : Space) : ‖a-b‖=√((a 0-b 0)^2+(a 1-b 1)^2+(a 2-b 2)^2) := by
 simp [EuclideanSpace.norm_eq,Fin.sum_univ_three]
lemma iv (a b : Space) (l u:ℝ) (h : let q := ((a 0-b 0)^2+(a 1-b 1)^2+(a 2-b 2)^2)⁻¹; l^2≤q ∧ 0≤u ∧ q≤u^2) : l≤‖a-b‖⁻¹ ∧ ‖a-b‖⁻¹≤u := by
 rw [nr,←Real.sqrt_inv]; /-> ⊢ l ≤ √((a.ofLp 0 - b.ofLp 0) ^ 2 + (a.ofLp 1 - b.ofLp 1) ^ 2 + (a.ofLp 2 - b.ofLp 2) ^ 2)⁻¹ ∧ √((a.ofLp 0 - b.ofLp 0) ^ 2 + (a.ofLp 1 - b.ofLp 1) ^ 2 + (a.ofLp 2 - b.ofLp 2) ^ 2)⁻¹ ≤ u -/ exact ⟨Real.le_sqrt_of_sq_le h.1,Real.sqrt_le_iff.2 h.2⟩
set_option maxHeartbeats 2000000
lemma nn : |nuclearRepulsion changed-nuclearRepulsion nuclei-(0.842)|≤0.01 := by
 obtain ⟨_,_⟩ := iv !₂[-0.009, -0.051, -5.689] !₂[-0.036, 2.069, 5.952] 0.084503 0.084523 (by norm_num [Matrix.cons_val_two])
 obtain ⟨_,_⟩ := iv !₂[-0.028, -0.866, -2.928] !₂[-0.036, 2.069, 5.952] 0.106914 0.106934 (by norm_num [Matrix.cons_val_two])
 obtain ⟨_,_⟩ := iv !₂[0.043, 1.398, -1.151] !₂[-0.036, 2.069, 5.952] 0.140143 0.140163 (by norm_num [Matrix.cons_val_two])
 obtain ⟨_,_⟩ := iv !₂[-1.641, 1.128, -6.102] !₂[-0.036, 2.069, 5.952] 0.081979 0.081999 (by norm_num [Matrix.cons_val_two])
 obtain ⟨_,_⟩ := iv !₂[1.689, 1.028, -6.109] !₂[-0.036, 2.069, 5.952] 0.081769 0.081789 (by norm_num [Matrix.cons_val_two])
 obtain ⟨_,_⟩ := iv !₂[-0.061, -1.689, -6.931] !₂[-0.036, 2.069, 5.952] 0.074506 0.074526 (by norm_num [Matrix.cons_val_two])
 … (22 more lines like those above)
 obtain ⟨_,_⟩ := iv !₂[0.007, -0.125, 3.719] !₂[0.019, -4.249, 6.169] 0.208459 0.208479 (by norm_num [Matrix.cons_val_two])
 simp only [nuclearRepulsion,changed,nuclei,List.map_cons,List.map_nil,List.sum_cons,List.sum_nil,div_eq_mul_inv,abs_le]
 constructor <;> linarith
lemma ww (g b) (h : ∀ a,A g a≤b) : 39*W changed g-(39-1)*W nuclei g≤2*39*b ∧ 36*W nuclei g-(36-1)*W changed g≤2*36*b := by
 simp only [W,changed,nuclei,List.map_cons,List.map_nil,List.sum_cons,List.sum_nil]
 constructor <;> linarith [h !₂[-0.009, -0.051, -5.689],h !₂[-0.028, -0.866, -2.928],h !₂[0.043, 1.398, -1.151],h !₂[-1.641, 1.128, -6.102],h !₂[1.689, 1.028, -6.109],h !₂[-0.061, -1.689, -6.931],h !₂[-1.728, -1.977, -2.553],h !₂[1.603, -2.077, -2.56],h !₂[1.743, 2.51, -1.47],h !₂[-1.588, 2.61, -1.464],h !₂[0.025, 0.637, 1.282],h !₂[-0.036, 2.069, 5.952],h !₂[0.007, -0.125, 3.719],h !₂[0.016, -2.424, 4.888],h !₂[-0.07, 3.786, 7.779],h !₂[0.019, -4.249, 6.169],ap g !₂[-0.036, 2.069, 5.952],ap g !₂[0.007, -0.125, 3.719]]
theorem main : Facts → Claim (-3353.19) ∧ ¬Claim (3096.87) := by
 intro _
 --> a✝ : Facts
 unfold Claim quantity
 --> ⊢ -3353.19 ≤ (molecule 43 22 changed).groundEnergy - (molecule 43 22 nuclei).groundEnergy ∧ ¬3096.87 ≤ (molecule 43 22 changed).groundEnergy - (molecule 43 22 nuclei).groundEnergy
 by_cases h : ∃ f,S f
 --> h : ∃ f, S f
 · obtain ⟨f,h⟩ := h
   --> f : (Fin 43 → Space) → ℝ;  h : S f
   have a := cmpE (.inl rfl) h 39 (by norm_num) (fun g b h => (ww g b h).1) (by norm_num)
   --> a : E nuclei - E changed ≤ 86 * 39 + 1e-2
   have b := cmpE (.inr rfl) h 36 (by norm_num) (fun g b h => (ww g b h).2) (by norm_num)
   --> b : E changed - E nuclei ≤ 86 * 36 + 1e-2
   unfold E M at a b
   --> a : (molecule 43 22 nuclei).groundEnergy - nuclearRepulsion nuclei - ((molecule 43 22 changed).groundEnergy - nuclearRepulsion changed) ≤ 86 * 39 + 1e-2
   --> b : (molecule 43 22 changed).groundEnergy - nuclearRepulsion changed - ((molecule 43 22 nuclei).groundEnergy - nuclearRepulsion nuclei) ≤ 86 * 36 + 1e-2
   obtain ⟨_,_⟩ := abs_le.1 nn
   --> left✝ : -1e-2 ≤ nuclearRepulsion changed - nuclearRepulsion nuclei - 0.842
   --> right✝ : nuclearRepulsion changed - nuclearRepulsion nuclei - 0.842 ≤ 1e-2
   constructor <;> linarith
 --> h : ¬∃ f, S f
 · have e l f : ¬(molecule 43 22 l).IsState f := fun k => h ⟨f,k⟩
   norm_num [Particles.groundEnergy,e]
```
